# Unrestricted Hartree-Fock energy of AlLiH₂: bounds proved in Lean

## Problem

I want rigorous lower and upper bounds on the unrestricted Hartree-Fock energy of the molecule AlLiH₂ (SMILES [Li][AlH2]), in hartree. I mean the global infimum over 9 spin-up and 9 spin-down real orbitals, orthonormal within each spin, with no spatial symmetry imposed. The model is nonrelativistic, with no basis set. The nuclei are fixed points, and the energy includes their repulsion. The Lean file below gives their positions in bohr.

## Result

The exact value is between -866.83 and 17.4.

## The claim in Lean 4

```lean
import Mathlib

open MeasureTheory

abbrev Space := EuclideanSpace ℝ (Fin 3)

/-- `N` quantum particles: their masses, their potential energy, and a condition on their wave function. -/
structure Particles (N : ℕ) where
  mass : Fin N → ℝ
  potential : (Fin N → Space) → ℝ
  Allowed : ((Fin N → Space) → ℝ) → Prop

def Particles.IsState {N : ℕ} (S : Particles N) (ψ : (Fin N → Space) → ℝ) : Prop :=
  ContDiff ℝ (⊤ : ℕ∞) ψ ∧ HasCompactSupport ψ ∧ S.Allowed ψ ∧ ∫ x, ψ x ^ 2 = 1

noncomputable def kinetic {N : ℕ} (mass : Fin N → ℝ) (ψ : (Fin N → Space) → ℝ)
    (x : Fin N → Space) : ℝ :=
  ∑ i, ∑ k, fderiv ℝ ψ x (Pi.single i (EuclideanSpace.single k 1)) ^ 2 / (2 * mass i)

noncomputable def Particles.energy {N : ℕ} (S : Particles N) (ψ : (Fin N → Space) → ℝ) : ℝ :=
  ∫ x, (kinetic S.mass ψ x + S.potential x * ψ x ^ 2)

noncomputable def Particles.groundEnergy {N : ℕ} (S : Particles N) : ℝ :=
  sInf (S.energy '' {ψ | S.IsState ψ})

/-- The Pauli principle for electrons, of which the first `up` have spin up and the rest spin down. -/
def Pauli {N : ℕ} (up : ℕ) (ψ : (Fin N → Space) → ℝ) : Prop :=
  ∀ i j : Fin N, i ≠ j → (i.val < up ↔ j.val < up) → ∀ x, ψ (x ∘ Equiv.swap i j) = -ψ x

/-- The Coulomb energy of electrons at `x`, among nuclei given as (charge, position). -/
noncomputable def coulomb {N : ℕ} (nuclei : List (ℝ × Space)) (x : Fin N → Space) : ℝ :=
  ∑ i, ((∑ j ∈ Finset.Iio i, 1 / ‖x i - x j‖) - (nuclei.map fun n => n.1 / ‖x i - n.2‖).sum)

/-- The Coulomb repulsion of the nuclei, with each pair counted once. -/
noncomputable def nuclearRepulsion : List (ℝ × Space) → ℝ
  | [] => 0
  | n :: rest => (rest.map fun m => n.1 * m.1 / ‖n.2 - m.2‖).sum + nuclearRepulsion rest

/-- `N` electrons, `up` of them with spin up, among fixed nuclei. -/
noncomputable def molecule (N up : ℕ) (nuclei : List (ℝ × Space)) : Particles N where
  mass _ := 1
  potential x := coulomb nuclei x + nuclearRepulsion nuclei
  Allowed := Pauli up

/-- The same particles, with a further condition on their wave function. -/
def Particles.restrict {N : ℕ} (S : Particles N) (P : ((Fin N → Space) → ℝ) → Prop) : Particles N :=
  { S with Allowed := fun ψ => S.Allowed ψ ∧ P ψ }

/-- The same particles, with `V` added to their potential energy. -/
def Particles.perturb {N : ℕ} (S : Particles N) (V : (Fin N → Space) → ℝ) : Particles N :=
  { S with potential := fun x => S.potential x + V x }

/-- The energy levels, by the min-max principle. They are counted from 0, with multiplicity. -/
noncomputable def Particles.level {N : ℕ} (S : Particles N) (k : ℕ) : ℝ :=
  sInf {E | ∃ ψ : Fin (k + 1) → (Fin N → Space) → ℝ, ∀ c : Fin (k + 1) → ℝ, ∑ a, c a ^ 2 = 1 →
    S.IsState (∑ a, c a • ψ a) ∧ S.energy (∑ a, c a • ψ a) ≤ E}

noncomputable def mean {N : ℕ} (f ψ : (Fin N → Space) → ℝ) : ℝ :=
  ∫ x, f x * ψ x ^ 2

/-- The value of `A` in the ground state, or its least value if there are several: the lower limit of
`A ψ` as the energy of `ψ` tends to the lowest. -/
noncomputable def Particles.groundValue {N : ℕ} (S : Particles N) (A : ((Fin N → Space) → ℝ) → ℝ) : ℝ :=
  sSup {a | ∃ ε > 0, ∀ ψ, S.IsState ψ → S.energy ψ ≤ S.groundEnergy + ε → a ≤ A ψ}

noncomputable def gradientEnergy (φ : Space → ℝ) : ℝ :=
  ∫ r, ∑ k, fderiv ℝ φ r (EuclideanSpace.single k 1) ^ 2 / 2

noncomputable def selfRepulsion (ρ : Space → ℝ) : ℝ :=
  (∫ r, ∫ r', ρ r * ρ r' / ‖r - r'‖) / 2

/-- The classical Coulomb energy of the nuclei and of electrons with the density `ρ`. -/
noncomputable def electrostatic (nuclei : List (ℝ × Space)) (ρ : Space → ℝ) : ℝ :=
  nuclearRepulsion nuclei + selfRepulsion ρ - ∫ r, (nuclei.map fun n => n.1 / ‖r - n.2‖).sum * ρ r

def AreOrbitals {n : ℕ} (φ : Fin n → Space → ℝ) : Prop :=
  (∀ i, ContDiff ℝ (⊤ : ℕ∞) (φ i) ∧ HasCompactSupport (φ i)) ∧
    ∀ i j, ∫ r, φ i r * φ j r = if i = j then 1 else 0

/-- The kinetic and exchange energy of the electrons of one spin. -/
noncomputable def oneSpin {n : ℕ} (φ : Fin n → Space → ℝ) : ℝ :=
  (∑ i, gradientEnergy (φ i)) - ∑ i, ∑ j, selfRepulsion (φ i * φ j)

/-- The energy of the Slater determinant with the spin-up orbitals `α` and the spin-down orbitals `β`. -/
noncomputable def hartreeFock {n m : ℕ} (nuclei : List (ℝ × Space)) (α : Fin n → Space → ℝ)
    (β : Fin m → Space → ℝ) : ℝ :=
  oneSpin α + oneSpin β + electrostatic nuclei fun r => (∑ i, α i r ^ 2) + ∑ i, β i r ^ 2

noncomputable def nuclei : List (ℝ × Space) :=
  [(3, !₂[0, 0, 4.341]), (13, !₂[0, 0, -0.628]), (1, !₂[0, 2.474, -2.432]),
   (1, !₂[0, -2.474, -2.432])]

noncomputable def quantity : ℝ :=
  sInf {E | ∃ (α : Fin 9 → Space → ℝ) (β : Fin 9 → Space → ℝ),
    AreOrbitals α ∧ AreOrbitals β ∧ E = hartreeFock nuclei α β}

def Claim (bound : ℝ) : Prop :=
  bound ≤ quantity
```

No numerical facts are assumed, so `Facts` below is just `True`.

## Proof

Comments that start with `-->` or `/->` are Lean's own output: what is new in the first goal and its hypotheses before the next tactic, apart from very long entries. In them, … is a subterm that hasn't changed since that goal or hypothesis was last shown.

```lean
noncomputable section
open Filter Topology Metric
set_option maxHeartbeats 2000000
structure CC (u:Space→ℝ) : Prop where
 c : Continuous u
 s : HasCompactSupport u
lemma CC.i {u} (h:CC u) : Integrable u := h.c.integrable_of_hasCompactSupport h.s
lemma CC.m {u v} (h:CC u) (k:Continuous v) : CC (fun x=>u x*v x) := ⟨h.c.mul k,h.s.mul_right⟩
lemma CC.q {u} (h:CC u) : CC (fun x=>u x^2) := by simpa only [sq] using h.m h.c
lemma CC.a {u v} (h:CC u) (k:CC v) : CC (fun x=>u x+v x) := ⟨h.c.add k.c,h.s.add k.s⟩
lemma cs {n} {u:Fin n→Space→ℝ} (h:∀i,CC (u i)) : CC (fun x=>∑i,u i x) := by
 induction n with
 | zero => simp; exact ⟨continuous_const,HasCompactSupport.zero⟩
 | succ n ih => simpa only [Fin.sum_univ_succ] using (h 0).a (ih fun i=>h i.succ)
section
variable {X:Type} [MeasureSpace X] {u v:X→ℝ} {a b:ℝ}
structure HI (u:X→ℝ) (a:ℝ) : Prop where
 i : Integrable u
 e : ∫ x,u x=a
lemma hi (h:Integrable u) : HI u (∫ x,u x) := ⟨h,rfl⟩
lemma HI.add (h:HI u a) (k:HI v b) : HI (fun x=>u x+v x) (a+b) := ⟨h.i.add k.i,by rw [integral_add h.i k.i,h.e,k.e]⟩
lemma HI.sub (h:HI u a) (k:HI v b) : HI (fun x=>u x-v x) (a-b) := ⟨h.i.sub k.i,by rw [integral_sub h.i k.i,h.e,k.e]⟩
lemma HI.m (h:HI u a) (b:ℝ) : HI (fun x=>b*u x) (b*a) := ⟨h.i.const_mul b,by rw [integral_const_mul,h.e]⟩
lemma hs {n} {u:Fin n→X→ℝ} {a:Fin n→ℝ} (h:∀i,HI (u i) (a i)) : HI (fun x=>∑i,u i x) (∑i,a i) :=
 ⟨integrable_finset_sum _ fun i _=>(h i).i,by rw [integral_finset_sum _ fun i _=>(h i).i];/-> ⊢ ∑ i, ∫ (a : X), u i a = ∑ i, a i -/ simp only [fun i=>(h i).e]⟩
lemma HI.ae (h:HI u a) (k:HI v b) (l:∀ᵐ x,u x ≤ v x) : a ≤ b := by rw [←h.e,←k.e];exact integral_mono_ae h.i k.i l
lemma HI.le (h:HI u a) (k:HI v b) (l:∀x,u x ≤ v x) : a ≤ b := h.ae k (.of_forall l)
end
lemma ker (R:ℝ) : Integrable ((ball (0:Space) R).indicator fun x=>‖x‖⁻¹) := by
 rw [integrable_indicator_iff measurableSet_ball]
 apply integrableOn_ball_of_norm_le_rpow (C:=1) (α:=1)
 · simp [Real.rpow_neg_one]
 · simp [Real.rpow_neg_one]
 · exact measurable_norm.inv.aestronglyMeasurable --
 · simp [Real.rpow_neg_one]
lemma CC.d {u} (h:CC u) (z:Space) : Integrable (fun x=>u x/‖x-z‖) := by
 obtain ⟨R,hR⟩:=h.s.isBounded.subset_ball z
 --> R : ℝ;  hR : tsupport u ⊆ ball z R
 obtain ⟨C,hC⟩:=h.s.exists_bound_of_continuous h.c
 --> C : ℝ;  hC : ∀ (x : Space), ‖u x‖ ≤ C
 refine (((ker R).comp_sub_right z).bdd_mul h.c.aestronglyMeasurable (.of_forall hC)).congr (.of_forall fun x=>?_)
 --> x : Space
 --> ⊢ (fun x => u x * (ball 0 R).indicator (fun x => ‖x‖⁻¹) (x - z)) x = (fun x => u x / ‖x - z‖) x
 by_cases e:u x=0
 --> e : u x = 0
 · simp [e]
 --> e : ¬u x = 0
 have:=mem_ball_iff_norm.1 (hR (subset_tsupport _ e))
 --> this : ‖x - z‖ < R
 simp [Set.indicator,this,div_eq_mul_inv]
lemma CC.dd {u} (h:CC u) : HI (fun p:Space×Space=>u p.1*u p.2/‖p.1-p.2‖) (2*selfRepulsion u) := by
 have I:Integrable (fun p:Space×Space=>u p.1*u p.2/‖p.1-p.2‖) (volume.prod volume) := by
  obtain ⟨R,hR⟩:=h.s.isBounded.subset_ball 0
  --> R : ℝ;  hR : tsupport u ⊆ ball 0 R
  obtain ⟨C,hC⟩:=h.s.exists_bound_of_continuous h.c
  --> C : ℝ;  hC : ∀ (x : Space), ‖u x‖ ≤ C
  refine ((h.i.convolution_integrand (ContinuousLinearMap.mul ℝ ℝ) (ker (R+R))).bdd_mul (h.c.comp continuous_fst).aestronglyMeasurable (.of_forall fun p=>hC p.1)).congr (.of_forall fun ⟨x,y⟩=>?_)
  --> x✝ : Space × Space;  x y : Space
  --> ⊢ (fun x => (u ∘ Prod.fst) x * ((ContinuousLinearMap.mul ℝ ℝ) (u x.2)) ((ball 0 (R + R)).indicator (fun x => ‖x‖⁻¹) (x.1 - x.2))) (x, y) = … (x, y)
  by_cases e:u x=0
  --> e : u x = 0
  · simp [e]
  --> e : ¬u x = 0
  by_cases f:u y=0
  --> f : u y = 0
  · simp [f]
  --> f : ¬u y = 0
  have:=(norm_sub_le x y).trans_lt (add_lt_add (mem_ball_zero_iff.1 (hR (subset_tsupport _ e))) (mem_ball_zero_iff.1 (hR (subset_tsupport _ f))))
  --> this : ‖x - y‖ < R + R
  simp [Set.indicator,this,div_eq_mul_inv,mul_assoc]
 exact ⟨I,(integral_prod _ I).trans (by unfold selfRepulsion;/-> ⊢ ∫ (x : Space) (y : Space), u (x, y).1 * u (x, y).2 / ‖(x, y).1 - (x, y).2‖ = 2 * ((∫ (r : Space) (r' : Space), u r * u r' / ‖r - r'‖) / 2) -/ ring)⟩
lemma lim1 {u} (h:CC u) (z:Space) {N:ℝ→ℝ} (c:Continuous N) (T:ℝ)
 (H:∀e>0,∫ x,u x*N √(‖x-z‖^2+e)/√(‖x-z‖^2+e) ≤ T) : ∫ x,u x*N ‖x-z‖/‖x-z‖ ≤ T := by
 have uc:=h.c
 --> uc : Continuous u
 obtain ⟨C,hC⟩:=(IsCompact.prod h.s (isCompact_Icc (a:=(0:ℝ)) (b:=1))).exists_bound_of_continuousOn (f:=fun p=>N √(‖p.1-z‖^2+p.2)) (by fun_prop)
 --> C : ℝ;  hC : ∀ x ∈ tsupport u ×ˢ Set.Icc 0 1, ‖N √(‖x.1 - z‖ ^ 2 + x.2)‖ ≤ C
 refine le_of_tendsto (x:=𝓝[>] (0:ℝ)) ?_ (eventually_nhdsWithin_of_forall H)
 --> ⊢ Tendsto (fun x => ∫ (x_1 : Space), u x_1 * N √(‖x_1 - z‖ ^ 2 + x) / √(‖x_1 - z‖ ^ 2 + x)) (𝓝[>] 0) (𝓝 (∫ (x : Space), u x * N ‖x - z‖ / ‖x - z‖))
 refine tendsto_integral_filter_of_dominated_convergence (fun x=>‖u x‖*C/‖x-z‖) (.of_forall fun e=>Measurable.aestronglyMeasurable (by fun_prop)) ?_ (((CC.mk uc.norm h.s.norm).m continuous_const).d z) ?_
 --> ⊢ ∀ᶠ (n : ℝ) in 𝓝[>] 0, ∀ᵐ (a : Space), ‖u a * N √(‖a - z‖ ^ 2 + n) / √(‖a - z‖ ^ 2 + n)‖ ≤ ‖u a‖ * C / ‖a - z‖
 · filter_upwards [Ioo_mem_nhdsGT (zero_lt_one' ℝ)] with e he
   --> e : ℝ;  he : e ∈ Set.Ioo 0 1
   --> ⊢ ∀ᵐ (a : Space), ‖u a * N √(‖a - z‖ ^ 2 + e) / √(‖a - z‖ ^ 2 + e)‖ ≤ ‖u a‖ * C / ‖a - z‖
   filter_upwards [volume.ae_ne z] with x hx
   --> x : Space;  hx : x ≠ z  ⊢ ‖u x * N √(‖x - z‖ ^ 2 + e) / √(‖x - z‖ ^ 2 + e)‖ ≤ ‖u x‖ * C / ‖x - z‖
   by_cases k:u x=0
   --> k : u x = 0
   · simp [k]
   --> k : ¬u x = 0
   have b:=hC (x,e) ⟨subset_tsupport _ k,he.1.le,he.2.le⟩
   --> b : ‖N √(‖(x, e).1 - z‖ ^ 2 + (x, e).2)‖ ≤ C
   have:0 ≤ C:=(norm_nonneg _).trans b
   rw [norm_div,norm_mul]
   --> ⊢ ‖u x‖ * ‖N √(‖x - z‖ ^ 2 + e)‖ / ‖√(‖x - z‖ ^ 2 + e)‖ ≤ ‖u x‖ * C / ‖x - z‖
   exact div_le_div₀ (by positivity) (by gcongr) (norm_sub_pos_iff.2 hx) ((Real.le_sqrt_of_sq_le (by linarith [he.1])).trans (le_abs_self _))
 --> ⊢ ∀ᵐ (a : Space), Tendsto (fun n => u a * N √(‖a - z‖ ^ 2 + n) / √(‖a - z‖ ^ 2 + n)) (𝓝[>] 0) (𝓝 (u a * N ‖a - z‖ / ‖a - z‖))
 · filter_upwards [volume.ae_ne z] with x hx
   --> x : Space;  hx : x ≠ z
   --> ⊢ Tendsto (fun n => u x * N √(‖x - z‖ ^ 2 + n) / √(‖x - z‖ ^ 2 + n)) (𝓝[>] 0) (𝓝 (u x * N ‖x - z‖ / ‖x - z‖))
   have:ContinuousAt (fun e=>u x*N √(‖x-z‖^2+e)/√(‖x-z‖^2+e)) 0 := ContinuousAt.div (by fun_prop) (by fun_prop) (by simpa [sub_eq_zero] using hx)
   simpa using this.tendsto.mono_left (nhdsWithin_le_nhds (s:=Set.Ioi 0))
def D (u:Space→ℝ) (k:Fin 3) (x:Space) := fderiv ℝ u x (EuclideanSpace.single k 1)
lemma dc {u} (h:ContDiff ℝ 1 u) (k) : Continuous (D u k) := (h.continuous_fderiv one_ne_zero).clm_apply continuous_const
lemma dcc {u} (h:ContDiff ℝ 1 u) (c:CC u) (k) : CC (D u k) := ⟨dc h k,c.s.fderiv_apply ℝ _⟩
def G (u:Space→ℝ) (x:Space) := ∑k,D u k x^2/2
lemma gi {u} (h:ContDiff ℝ 1 u) (c:CC u) : Integrable (G u) := integrable_finset_sum _ fun k _=>(dcc h c k).q.i.div_const 2
lemma ibp {u v} (h:ContDiff ℝ 1 u) (c:CC u) (g:ContDiff ℝ 1 v) (k) : HI (fun x=>u x^2*D v k x+2*u x*D u k x*v x) 0 := by
 have a:=(c.q.m (dc g k)).i
 --> a : Integrable (fun x => u x ^ 2 * D v k x) volume
 have b:=((dcc (h.pow 2) c.q k).m g.continuous).i
 --> b : Integrable (fun x => D (fun x => u x ^ 2) k x * v x) volume
 have e:∫ x,u x^2*D v k x = -∫ x,D (fun x=>u x^2) k x*v x := integral_mul_fderiv_eq_neg_fderiv_mul_of_integrable b a (c.q.m g.continuous).i (fun x _=>(h.pow 2).differentiable one_ne_zero x) (fun x _=>g.differentiable one_ne_zero x)
 have t:=(hi a).add (hi b)
 --> t : HI (fun x => u x ^ 2 * D v k x + D (fun x => u x ^ 2) k x * v x) ((∫ (x : Space), u x ^ 2 * D v k x) + ∫ (x : Space), D (fun x => u x ^ 2) k x * v x)
 rw [e,neg_add_cancel] at t
 --> t : HI (fun x => u x ^ 2 * D v k x + D (fun x => u x ^ 2) k x * v x) 0
 have d (x):D (fun x=>u x^2) k x=2*u x*D u k x := by
  unfold D;rw [((h.differentiable one_ne_zero x).hasFDerivAt.pow 2).fderiv];/-> ⊢ ((2 • u x ^ (2 - 1)) • fderiv ℝ u x) (EuclideanSpace.single k 1) = 2 * u x * (fderiv ℝ u x) (EuclideanSpace.single k 1) -/ simp
 simpa only [d] using t
def NN (f d:ℝ→ℝ) (r:ℝ) := r*d r/2+f r-r*f r^2/2
lemma rad {u} (h:ContDiff ℝ 1 u) (c:CC u) (z:Space) (L:ℝ) {f d:ℝ→ℝ} (fd:∀r,HasDerivAt f (d r) r) (cd:Continuous d) (p:∀r,0 ≤ r→ r*d r ≤ f r) (o:∀r,L ≤ r→f r=0) : ∃a,HI (fun x=>u x^2*NN f d ‖x-z‖/‖x-z‖) a ∧ a ≤ ∫ x,(ball z L).indicator (G u) x := by
 have cf:ContDiff ℝ 1 f:=contDiff_one_iff_deriv.2 ⟨fun r=>(fd r).differentiableAt,by rwa [funext fun r=>(fd r).deriv]⟩
 have cf0:=cf.continuous
 --> cf0 : Continuous f
 have cn:Continuous (NN f d):=by unfold NN;/-> ⊢ Continuous fun r => r * d r / 2 + f r - r * f r ^ 2 / 2 -/ fun_prop
 refine ⟨_,hi ((c.q.m (by fun_prop)).d z),lim1 c.q z cn _ fun e he=>?_⟩
 --> e : ℝ;  he : e > 0  ⊢ ∫ (x : Space), u x ^ 2 * NN f d √(‖x - z‖ ^ 2 + e) / √(‖x - z‖ ^ 2 + e) ≤ …
 let s (x:Space):=√(‖x-z‖^2+e)
 have sp (x):0<s x:=by positivity
 have sc:ContDiff ℝ 1 s:=(((contDiff_id.sub contDiff_const).norm_sq ℝ).add contDiff_const).sqrt fun x=>by positivity
 let v (k:Fin 3) (x:Space):=f (s x)/s x*(x-z) k
 have vc (k):ContDiff ℝ 1 (v k):=((cf.comp sc).div sc fun x=>(sp x).ne').mul ((EuclideanSpace.proj k:Space→L[ℝ]ℝ).contDiff.comp (contDiff_id.sub contDiff_const))
 have dv (k x):D (v k) k x=f (s x)/s x+(d (s x)*s x-f (s x))/s x^3*((x-z) k)^2 := by
  have a:=(hasFDerivAt_id (𝕜:=ℝ) x).sub_const z
  --> a : HasFDerivAt (fun x => id x - z) (ContinuousLinearMap.id ℝ Space) x
  have b:HasFDerivAt s _ x:=(a.norm_sq.add_const e).sqrt (by positivity)
  --> b : HasFDerivAt s ((1 / (2 * √(‖id x - z‖ ^ 2 + e))) • 2 • (innerSL ℝ) (id x - z) ∘SL ContinuousLinearMap.id ℝ Space) x
  have t:HasFDerivAt (v k) _ x:=(((fd (s x)).div (hasDerivAt_id _) (sp x).ne').comp_hasFDerivAt x b).mul ((EuclideanSpace.proj k:Space→L[ℝ]ℝ).hasFDerivAt.comp x a)
  --> t : HasFDerivAt (v k) (((f / id) ∘ s) x • EuclideanSpace.proj k ∘SL ContinuousLinearMap.id ℝ Space + (x - z).ofLp k • ((d (s x) * id (s x) - f (s x) * 1) / id (s x) ^ 2) • (1 / (2 * √(‖id x - z‖ ^ 2 + e))) • 2 • (innerSL ℝ) (id x - z) ∘SL ContinuousLinearMap.id ℝ Space) x
  rw [D,t.fderiv]
  --> ⊢ (((f / id) ∘ s) x • EuclideanSpace.proj k ∘SL ContinuousLinearMap.id ℝ Space + (x - z).ofLp k • ((d (s x) * id (s x) - f (s x) * 1) / id (s x) ^ 2) • (1 / (2 * √(‖id x - z‖ ^ 2 + e))) • 2 • (innerSL ℝ) (id x - z) ∘SL ContinuousLinearMap.id ℝ Space) (EuclideanSpace.single k 1) = …
  simp [EuclideanSpace.inner_single_right,show √(‖x-z‖^2+e)=s x from rfl]
  --> ⊢ (x.ofLp k - z.ofLp k) * ((d (s x) * s x - f (s x)) / s x ^ 2 * ((s x)⁻¹ * 2⁻¹ * (2 * (x.ofLp k - z.ofLp k)))) = (d (s x) * s x - f (s x)) / s x ^ 3 * (x.ofLp k - z.ofLp k) ^ 2
  ring
 have I:Integrable (fun x=>u x^2*NN f d (s x)/s x):=((c.q.m (cn.comp sc.continuous)).m (sc.continuous.inv₀ fun x=>(sp x).ne')).i
 refine ((hi I).le ((hi ((gi h c).indicator (measurableSet_ball (x:=z) (ε:=L)))).add (hs fun k=>(ibp h c (vc k) k).m (1/2))) fun x=>?_).trans (by simp)
 --> x : Space
 --> ⊢ u x ^ 2 * NN f d (s x) / s x ≤ (ball z L).indicator (G u) x + ∑ i, 1 / 2 * (u x ^ 2 * D (v i) i x + 2 * u x * D u i x * v i x)
 have rs:‖x-z‖ ≤ s x:=Real.le_sqrt_of_sq_le (by linarith)
 have s0:=sp x
 --> s0 : 0 < s x
 have q:0 ≤ s x^2-∑k,((x-z) k)^2:=by rw [←EuclideanSpace.real_norm_sq_eq];/-> ⊢ 0 ≤ s x ^ 2 - ‖x - z‖ ^ 2 -/ nlinarith [norm_nonneg (x-z)]
 have A:0 ≤ (ball z L).indicator (G u) x*1+∑k,(u x*D u k x*v k x+(u x*v k x)^2/2):=by
  by_cases m:x∈ball z L
  --> m : x ∈ ball z L
  · rw [Set.indicator_of_mem m,mul_one,G,←Finset.sum_add_distrib]
    --> ⊢ 0 ≤ ∑ x_1, (D u x_1 x ^ 2 / 2 + (u x * D u x_1 x * v x_1 x + (u x * v x_1 x) ^ 2 / 2))
    exact Finset.sum_nonneg fun k _=>by nlinarith only [sq_nonneg (D u k x+u x*v k x)]
  --> m : x ∉ ball z L
  · simp [Set.indicator_of_notMem m,v,o _ ((not_lt.1 (mt mem_ball_iff_norm.2 m)).trans rs)]
 have p0:=sub_nonneg.2 (p _ s0.le)
 --> p0 : 0 ≤ f (s x) - s x * d (s x)
 have B:=mul_nonneg q (show 0 ≤ u x^2*((f (s x)-s x*d (s x))/s x^3+(f (s x)/s x)^2)/2 by positivity)
 --> B : 0 ≤ (s x ^ 2 - ∑ k, (x - z).ofLp k ^ 2) * (u x ^ 2 * ((f (s x) - s x * d (s x)) / s x ^ 3 + (f (s x) / s x) ^ 2) / 2)
 refine sub_nonneg.1 ((add_nonneg A B).trans_eq ?_)
 --> ⊢ (ball z L).indicator (G u) x * 1 + ∑ k, (u x * D u k x * v k x + (u x * v k x) ^ 2 / 2) + (s x ^ 2 - ∑ k, (x - z).ofLp k ^ 2) * (u x ^ 2 * ((f (s x) - s x * d (s x)) / s x ^ 3 + (f (s x) / s x) ^ 2) / 2) = … - u x ^ 2 * NN f d (s x) / s x
 simp only [dv]
 --> ⊢ … + (s x ^ 2 - ∑ x_1, (x - z).ofLp x_1 ^ 2) * … = (ball z L).indicator (G u) x + ∑ x_1, 1 / 2 * (u x ^ 2 * (f (s x) / s x + (d (s x) * s x - f (s x)) / s x ^ 3 * (x - z).ofLp x_1 ^ 2) + 2 * u x * D u x_1 x * v x_1 x) - u x ^ 2 * NN f d (s x) / s x
 simp only [NN,v,Fin.sum_univ_three]
 field_simp
 ring
lemma md (x:ℝ) : HasDerivAt (fun x:ℝ=>max x 0^2) (2*max x 0) x := …  -- left out, as it's proved elsewhere
def W (L:ℝ) (p d:ℝ→ℝ) := NN (fun r=>max (L-r) 0^2*p r) (fun r=>max (L-r) 0^2*d r-2*max (L-r) 0*p r)
lemma rad2 {u} (h:ContDiff ℝ 1 u) (c:CC u) (z:Space) (L:ℝ) {p d:ℝ→ℝ} (fd:∀r,HasDerivAt p (d r) r) (cd:Continuous d) (H:∀r,0 ≤ r→ r ≤ L→ r*((L-r)^2*d r-2*(L-r)*p r) ≤ (L-r)^2*p r) : ∃a,HI (fun x=>u x^2*W L p d ‖x-z‖/‖x-z‖) a ∧ a ≤ ∫ x,(ball z L).indicator (G u) x := by
 have cp:Continuous p:=continuous_iff_continuousAt.2 fun r=>(fd r).continuousAt
 refine rad h c z L (fun r=>?_) (by fun_prop) (fun r k=>?_) (fun r k=>by simp [k])
 --> r : ℝ
 --> ⊢ HasDerivAt (fun r => max (L - r) 0 ^ 2 * p r) (max (L - r) 0 ^ 2 * d r - 2 * max (L - r) 0 * p r) r
 · exact (((md (L-r)).comp r ((hasDerivAt_id' r).const_sub L)).mul (fd r)).congr_deriv (by simp only [Function.comp];/-> ⊢ 2 * max (L - r) 0 * -1 * p r + max (L - r) 0 ^ 2 * d r = max (L - r) 0 ^ 2 * d r - 2 * max (L - r) 0 * p r -/ ring)
 --> r : ℝ;  k : 0 ≤ r
 --> ⊢ r * (max (L - r) 0 ^ 2 * d r - 2 * max (L - r) 0 * p r) ≤ max (L - r) 0 ^ 2 * p r
 · rcases le_total r L with l|l
   --> l : r ≤ L
   · simpa [l] using H r k l
   --> l : L ≤ r
   · simp [l]
def pp (r:ℝ):ℝ := -1389717*r^9/819200 + 331587*r^8/20480 - 4040073*r^7/51200 + 2732457*r^6/12800 - 4058397*r^5/12800 + 3373461*r^4/12800 - 408219*r^3/3200 + 64791*r^2/1600 - 11187*r/1600 + 53/16
def pd (r:ℝ):ℝ := -12507453*r^8/819200 + 331587*r^7/2560 - 28280511*r^6/51200 + 8197371*r^5/6400 - 4058397*r^4/2560 + 3373461*r^3/3200 - 1224657*r^2/3200 + 64791*r/800 - 11187/1600
lemma ppd (r) : HasDerivAt pp (pd r) r := by
 refine (show DifferentiableAt ℝ pp r by unfold pp;fun_prop).hasDerivAt.congr_deriv ?_
 --> ⊢ deriv pp r = pd r
 unfold pp pd
 simp (disch:=fun_prop) only [deriv_fun_add,deriv_fun_sub,deriv_div_const,deriv_const_mul_field,deriv_pow_field,deriv_const,deriv_id'',deriv_const_mul_id]
 norm_num
 ring
lemma pA (r:ℝ) (hl:0≤r) (hu:r≤2) : 0≤1389717*r^11/81920 - 42350283*r^10/204800 + 30813489*r^9/25600 - 21284193*r^8/5120 + 28542447*r^7/3200 - 30536877*r^6/2560 + 7840077*r^5/800 - 15407757*r^4/3200 + 1086789*r^3/800 - 77303*r^2/400 + 53/4 := (le_total r (1)).elim (fun hu => (by have H : ∀ a b:ℝ,0≤a→0≤b→0≤(53/4)*a^0*b^11+(583/4)*a^1*b^10+(214197/400)*a^2*b^9+(288867/160)*a^3*b^8+(11098227/3200)*a^4*b^7+(12867561/3200)*a^5*b^6+(46143867/12800)*a^6*b^5+(36766347/12800)*a^7*b^4+(44639919/25600)*a^8*b^3+(8473483/12800)*a^9*b^2+(27742397/204800)*a^10*b^1+(4692723/409600)*a^11*b^0 := (by intros; positivity); exact (H _ _ (sub_nonneg.2 hl) (sub_nonneg.2 hu)).trans_eq (by ring))) (fun hl => (by have H : ∀ a b:ℝ,0≤a→0≤b→0≤(4692723/409600)*a^0*b^11+(5969389/51200)*a^1*b^10+(48463659/102400)*a^2*b^9+(1459449/1600)*a^3*b^8+(4792011/6400)*a^4*b^7+(5064759/12800)*a^5*b^6+(2903103/1600)*a^6*b^5+(3360273/800)*a^7*b^4+(1267047/320)*a^8*b^3+(1247583/800)*a^9*b^2+(12787/80)*a^10*b^1 := (by intros; positivity); /-> ⊢ 0 ≤ 1389717 * r ^ 11 / 81920 - 42350283 * r ^ 10 / 204800 + 30813489 * r ^ 9 / 25600 - 21284193 * r ^ 8 / 5120 + 28542447 * r ^ 7 / 3200 - 30536877 * r ^ 6 / 2560 + 7840077 * r ^ 5 / 800 - 15407757 * r ^ 4 / 3200 + 1086789 * r ^ 3 / 800 - 77303 * r ^ 2 / 400 + 53 / 4 -/ exact (H _ _ (sub_nonneg.2 hl) (sub_nonneg.2 hu)).trans_eq (by ring)))
lemma pB (r:ℝ) (hl:0≤r) (hu:r≤2) : 0≤-1931313340089*r^24/167772160000 + 416592478588167*r^23/1342177280000 - 690317585925129*r^22/167772160000 + 1180986731090037*r^21/33554432000 - 9035336518234083*r^20/41943040000 + 83294961198808383*r^19/83886080000 - 37164243610400337*r^18/10485760000 + 6519106673686359*r^17/655360000 - 14500784544709491*r^16/655360000 + 51305662677473127*r^15/1310720000 - 36125637676479693*r^14/655360000 + 4047971151723147*r^13/65536000 - 4507749776529471*r^12/81920000 + … (the rest is mostly numbers)
def V (L Z r:ℝ) := W L (fun _=>Z/L^2) (fun _=>0) r/r-Z/r
def g (r:ℝ) := 4/(8*r+1)
def g2 (r:ℝ) := 4*(8*r-1)/(8*r+1)^2
def U (r:ℝ) := W 2 pp pd r/r-53/4/r+697/20*g r+1537/100
lemma vo {L r:ℝ} (Z R:ℝ) (h:L ≤ r) (z:0 ≤ Z) (p:0<R) (q:R ≤ r) : -(Z/R) ≤ V L Z r := by
 simp [V,W,NN,h];/-> ⊢ Z / r ≤ Z / R -/ gcongr
lemma va {r:ℝ} (L Z:ℝ) (l:0<L) (z:0 ≤ Z) (p:0<r) : -(3*(Z/L)+Z^2/2) ≤ V L Z r := by
 have zl:0 ≤ Z/L:=by positivity
 rcases le_total L r with h|h
 --> h : L ≤ r
 · nlinarith [vo Z L h z l h]
 --> h : r ≤ L
 have a:0 ≤ r/L:=by positivity
 have b:0 ≤ 1-r/L:=sub_nonneg.2 ((div_le_one l).2 h)
 have e:V L Z r=Z/L*(2*(r/L)-3)-Z^2/2*(1-r/L)^4:=by
  simp only [V,W,NN,max_eq_left (sub_nonneg.2 h)];field_simp;/-> ⊢ (L - r) * (L ^ 2 * (r * (L ^ 2 * (L - r) * 0 - 2 * Z) + (L - r) * 2 * Z) - r * (L - r) ^ 3 * Z ^ 2) - L ^ 4 * 2 * Z = r * Z * (L ^ 2 * 2 * (r * 2 - L * 3) - (L - r) ^ 4 * Z) -/ ring
 have:(1-r/L)^4 ≤ 1:=pow_le_one₀ b (by linarith)
 linarith [mul_nonneg zl a,mul_le_mul_of_nonneg_left this (sq_nonneg Z)]
lemma pt {r a b c:ℝ} (r0:0<r) (a0:0<a) (b0:0<b) (c0:0<c) (_:4.96 ≤ r+a) (_:3.06 ≤ r+b) (_:3.06 ≤ r+c) (_:7 ≤ a+b) (_:7 ≤ a+c) (_:4 ≤ b+c) : 0 ≤ U r+V 2.9 3 a+V 1 1 b+V 1 1 c := by
 rcases le_total r 2 with h|h
 --> h : r ≤ 2
 · have A:1.26+0.85*r ≤ U r:=by
    refine sub_nonneg.1 ((div_nonneg (pB r r0.le h) (show 0 ≤ r*(8*r+1) by positivity)).trans_eq ?_)
    simp only [U,W,NN,g,pp,pd,max_eq_left (sub_nonneg.2 h)];field_simp;ring
   have:-(3/(4.96-r)) ≤ V 2.9 3 a:=by apply vo <;> linarith
   have:-(1/(3.06-r)) ≤ V 1 1 b:=by apply vo <;> linarith
   have:-(1/(3.06-r)) ≤ V 1 1 c:=by apply vo <;> linarith
   have:3/(4.96-r) ≤ 0.606+0.21*r:=by rw [div_le_iff₀ (by linarith)];/-> ⊢ 3 ≤ (0.606 + 0.21 * r) * (4.96 - r) -/ nlinarith only [h,r0]
   have:1/(3.06-r) ≤ 0.327+0.32*r:=by rw [div_le_iff₀ (by linarith)];/-> ⊢ 1 ≤ (0.327 + 0.32 * r) * (3.06 - r) -/ nlinarith only [h,r0]
   linarith
 --> h : 2 ≤ r
 have:1537/100 ≤ U r:=by
  have w:W 2 pp pd r=0:=by simp [W,NN,h]
  have:53/4/r ≤ 697/20*g r:=by unfold g;field_simp;/-> ⊢ 53 * 20 * (r * 8 + 1) ≤ 4 ^ 2 * r * 697 -/ linarith
  rw [U,w,zero_div];/-> ⊢ 1537 / 100 ≤ 0 - 53 / 4 / r + 697 / 20 * g r + 1537 / 100 -/ linarith
 have:=va 2.9 3 (by norm_num) (by norm_num) a0
 --> this : -(3 * (3 / 2.9) + 3 ^ 2 / 2) ≤ V 2.9 3 a
 have:=va 1 1 one_pos zero_le_one b0
 --> this : -(3 * (1 / 1) + 1 ^ 2 / 2) ≤ V 1 1 b
 have:=va 1 1 one_pos zero_le_one c0
 --> this : -(3 * (1 / 1) + 1 ^ 2 / 2) ≤ V 1 1 c
 rcases le_total a 3 with k|k
 --> k : a ≤ 3
 · have:-(1/4) ≤ V 1 1 b:=by apply vo <;> linarith
   have:-(1/4) ≤ V 1 1 c:=by apply vo <;> linarith
   linarith
 --> k : 3 ≤ a
 · have:-(3/3) ≤ V 2.9 3 a:=by apply vo <;> linarith
   linarith
def z0:Space:=!₂[0,0,-0.628]
def z1:Space:=!₂[0,0,4.341]
def z2:Space:=!₂[0,2.474,-2.432]
def z3:Space:=!₂[0,-2.474,-2.432]
lemma geo (x:Space) : 4.96 ≤ ‖x-z0‖+‖x-z1‖ ∧ 3.06 ≤ ‖x-z0‖+‖x-z2‖ ∧ 3.06 ≤ ‖x-z0‖+‖x-z3‖ ∧ 7 ≤ ‖x-z1‖+‖x-z2‖ ∧ 7 ≤ ‖x-z1‖+‖x-z3‖ ∧ 4 ≤ ‖x-z2‖+‖x-z3‖ := by
 have t (a b:Space) (r:ℝ) (h:r^2 ≤ ‖a-b‖^2):r ≤ ‖x-a‖+‖x-b‖:=
  (le_of_sq_le_sq h (norm_nonneg _)).trans (by simpa only [dist_eq_norm] using dist_triangle_left a b x)
 refine ⟨?_,?_,?_,?_,?_,?_⟩ <;> apply t <;> rw [EuclideanSpace.real_norm_sq_eq] <;> norm_num [Fin.sum_univ_succ,z0,z1,z2,z3]
def ga (x:Space):=g ‖x-z0‖
def gb (x:Space):=g2 ‖x-z0‖
lemma ca:Continuous ga:=Continuous.div (by fun_prop) (by fun_prop) fun x=>by positivity
lemma cb:Continuous gb:=Continuous.div (by fun_prop) (by fun_prop) fun x=>by positivity
lemma gg {r s:ℝ} (a:0 ≤ r) (b:0 ≤ s) (c:0<r+s) : g r*g s+g2 r*g2 s ≤ 1/(r+s) := by
 refine sub_nonneg.1 ((show 0 ≤ ((8*r-1)*(8*s-1)/(8*r+1)/(8*s+1))^2/(r+s) by positivity).trans_eq ?_)
 --> ⊢ ((8 * r - 1) * (8 * s - 1) / (8 * r + 1) / (8 * s + 1)) ^ 2 / (r + s) = 1 / (r + s) - (g r * g s + g2 r * g2 s)
 unfold g g2;field_simp;/-> ⊢ (8 * r - 1) ^ 2 * (8 * s - 1) ^ 2 = (8 * r + 1) ^ 2 * (8 * s + 1) ^ 2 - (r + s) * 4 ^ 2 * ((8 * r + 1) * (8 * s + 1) + (8 * r - 1) * (8 * s - 1)) -/ ring
def vn (x:Space):=(nuclei.map fun n=>n.1/‖x-n.2‖).sum
lemma ve (x):vn x=3/‖x-z1‖+(13/‖x-z0‖+(1/‖x-z2‖+(1/‖x-z3‖+0))):=rfl
lemma vi {u} (c:CC u):Integrable (fun x=>vn x*u x):=
 (((((c.d z1).const_mul 3).add ((c.d z0).const_mul 13)).add (c.d z2)).add (c.d z3)).congr (.of_forall fun x=>by simp only [ve,Pi.add_apply];/-> ⊢ 3 * (u x / ‖x - z1‖) + 13 * (u x / ‖x - z0‖) + u x / ‖x - z2‖ + u x / ‖x - z3‖ = (3 / ‖x - z1‖ + (13 / ‖x - z0‖ + (1 / ‖x - z2‖ + (1 / ‖x - z3‖ + 0)))) * u x -/ ring)
section
variable {a b:Fin 9→Space→ℝ}
lemma oc (h:AreOrbitals a) (i):CC (a i):=⟨(h.1 i).1.continuous,(h.1 i).2⟩
lemma oi (h:AreOrbitals a) (i j):HI (fun x=>a i x*a j x) (if i=j then 1 else 0):=⟨((oc h i).m (oc h j).c).i,h.2 i j⟩
lemma bes (h:AreOrbitals a) {v:Space→ℝ} (c:Continuous v) (i):∑j,(∫ x,a i x*a j x*v x)^2 ≤ ∫ x,(a i x*v x)^2 := by
 obtain ⟨t,ht⟩:∃t:Fin 9→ℝ,∀j,HI (fun x=>a i x*a j x*v x) (t j):=⟨_,fun j=>hi (((oc h i).m (oc h j).c).m c).i⟩
 have:=((hs fun j=>(ht j).m (t j)).m 2).le ((hi ((oc h i).m c).q.i).add (hs fun j=>hs fun k=>(oi h j k).m (t j*t k))) (fun x=>by
  --> x : Space
  --> ⊢ 2 * ∑ i_1, t i_1 * (a i x * a i_1 x * v x) ≤ (a i x * v x) ^ 2 + ∑ i, ∑ i_1, t i * t i_1 * (a i x * a i_1 x)
  have:=sq_nonneg (a i x*v x-∑j,t j*a j x)
  --> this : 0 ≤ (a i x * v x - ∑ j, t j * a j x) ^ 2
  simp only [Fin.sum_univ_succ,Fin.sum_univ_zero] at this ⊢
  linarith)
 --> this : 2 * ∑ i, t i * t i ≤ (∫ (x : Space), (a i x * v x) ^ 2) + ∑ i, ∑ i_1, t i * t i_1 * if i = i_1 then 1 else 0
 simp only [fun j=>(ht j).e]
 --> ⊢ ∑ x, t x ^ 2 ≤ ∫ (x : Space), (a i x * v x) ^ 2
 simp [sq] at this ⊢
 --> this : 2 * ∑ i, t i * t i ≤ (∫ (x : Space), a i x * v x * (a i x * v x)) + ∑ i, t i * t i
 --> ⊢ ∑ x, t x * t x ≤ ∫ (x : Space), a i x * v x * (a i x * v x)
 linarith
lemma one (o:AreOrbitals a) (i): (∫ x,vn x*a i x^2)+1/2*((∫ x,(a i x*ga x)^2)+∫ x,(a i x*gb x)^2) ≤ gradientEnergy (a i)+697/20*(∫ x,a i x^2*ga x)+1537/100 := by
 have c:=oc o i
 --> c : CC (a i)
 have h:ContDiff ℝ 1 (a i):=(o.1 i).1.of_le (by simp)
 obtain ⟨t0,i0,l0⟩:=rad2 h c z0 2 ppd (by unfold pd;fun_prop) (fun r a b=>by unfold pp pd;/-> o : AreOrbitals a✝;  c : CC (a✝ i);  h : ContDiff ℝ 1 (a✝ i);  r : ℝ;  a : 0 ≤ r;  b : r ≤ 2  ⊢ (long) -/ linarith [pA r a b])
 --> t0 : ℝ;  i0 : HI (fun x => a i x ^ 2 * W 2 pp pd ‖x - z0‖ / ‖x - z0‖) t0
 --> l0 : t0 ≤ ∫ (x : Space), (ball z0 2).indicator (G (a i)) x
 have R (z L) (k:ℝ) (p:0 ≤ k):=rad2 h c z L (fun r=>hasDerivAt_const r k) continuous_const (fun r a b=>by linarith [mul_nonneg (mul_nonneg a (sub_nonneg.2 b)) p,mul_nonneg (sq_nonneg (L-r)) p])
 --> R : ∀ (z : Space) (L k : ℝ), 0 ≤ k → ∃ a_1, HI (fun x => a i x ^ 2 * W L (fun x => k) (fun r => 0) ‖x - z‖ / ‖x - z‖) a_1 ∧ a_1 ≤ ∫ (x : Space), (ball z L).indicator (G (a i)) x
 obtain ⟨t1,i1,l1⟩:=R z1 2.9 (3/2.9^2) (by norm_num)
 --> t1 : ℝ
 --> i1 : HI (fun x => a i x ^ 2 * W 2.9 (fun x => 3 / 2.9 ^ 2) (fun r => 0) ‖x - z1‖ / ‖x - z1‖) t1
 --> l1 : t1 ≤ ∫ (x : Space), (ball z1 2.9).indicator (G (a i)) x
 obtain ⟨t2,i2,l2⟩:=R z2 1 (1/1^2) (by norm_num)
 --> t2 : ℝ;  i2 : HI (fun x => a i x ^ 2 * W 1 (fun x => 1 / 1 ^ 2) (fun r => 0) ‖x - z2‖ / ‖x - z2‖) t2
 --> l2 : t2 ≤ ∫ (x : Space), (ball z2 1).indicator (G (a i)) x
 obtain ⟨t3,i3,l3⟩:=R z3 1 (1/1^2) (by norm_num)
 --> t3 : ℝ;  i3 : HI (fun x => a i x ^ 2 * W 1 (fun x => 1 / 1 ^ 2) (fun r => 0) ‖x - z3‖ / ‖x - z3‖) t3
 --> l3 : t3 ≤ ∫ (x : Space), (ball z3 1).indicator (G (a i)) x
 have J (z L):=hi ((gi h c).indicator (measurableSet_ball (x:=z) (ε:=L)))
 --> J : ∀ (z : Space) (L : ℝ), HI ((ball z L).indicator (G (a i))) (∫ (x : Space), (ball z L).indicator (G (a i)) x)
 have A:=((((J z0 2).add (J z1 2.9)).add (J z2 1)).add (J z3 1)).le (hi (gi h c)) (fun x=>by
  --> x : Space
  --> ⊢ (ball z0 2).indicator (G (a i)) x + (ball z1 2.9).indicator (G (a i)) x + (ball z2 1).indicator (G (a i)) x + (ball z3 1).indicator (G (a i)) x ≤ G (a i) x
  obtain ⟨_,_,_,_,_,_⟩:=geo x
  --> left✝⁴ : 4.96 ≤ ‖x - z0‖ + ‖x - z1‖;  left✝³ : 3.06 ≤ ‖x - z0‖ + ‖x - z2‖
  --> left✝² : 3.06 ≤ ‖x - z0‖ + ‖x - z3‖;  left✝¹ : 7 ≤ ‖x - z1‖ + ‖x - z2‖
  --> left✝ : 7 ≤ ‖x - z1‖ + ‖x - z3‖;  right✝ : 4 ≤ ‖x - z2‖ + ‖x - z3‖
  have:0 ≤ G (a i) x:=by unfold G;/-> ⊢ 0 ≤ ∑ k, D (a i) k x ^ 2 / 2 -/ positivity
  simp only [Set.indicator,mem_ball_iff_norm]
  --> ⊢ ((((if ‖x - z0‖ < 2 then G (a i) x else 0) + if ‖x - z1‖ < 2.9 then G (a i) x else 0) + if ‖x - z2‖ < 1 then G (a i) x else 0) + if ‖x - z3‖ < 1 then G (a i) x else 0) ≤ G (a i) x
  split_ifs <;> linarith)
 --> A : (((∫ (x : Space), (ball z0 2).indicator (G (a i)) x) + ∫ (x : Space), (ball z1 2.9).indicator (G (a i)) x) + ∫ (x : Space), (ball z2 1).indicator (G (a i)) x) + ∫ (x : Space), (ball z3 1).indicator (G (a i)) x ≤ ∫ (x : Space), G (a i) x
 have B:=((hi (vi c.q)).add (((hi (c.m ca).q.i).add (hi (c.m cb).q.i)).m (1/2))).ae (((((i0.add i1).add i2).add i3).add ((hi (c.q.m ca).i).m (697/20))).add ((oi o i i).m (1537/100))) (by
  --> ⊢ ∀ᵐ (x : Space), vn x * a i x ^ 2 + 1 / 2 * ((a i x * ga x) ^ 2 + (a i x * gb x) ^ 2) ≤ a i x ^ 2 * W 2 pp pd ‖x - z0‖ / ‖x - z0‖ + a i x ^ 2 * W 2.9 (fun x => 3 / 2.9 ^ 2) (fun r => 0) ‖x - z1‖ / ‖x - z1‖ + a i x ^ 2 * W 1 (fun x => 1 / 1 ^ 2) (fun r => 0) ‖x - z2‖ / ‖x - z2‖ + a i x ^ 2 * W 1 (fun x => 1 / 1 ^ 2) (fun r => 0) ‖x - z3‖ / ‖x - z3‖ + 697 / 20 * (a i x ^ 2 * ga x) + 1537 / 100 * (a i x * a i x)
  have n (z:Space):∀ᵐ x:Space,0<‖x-z‖:=(volume.ae_ne z).mono fun x h=>norm_sub_pos_iff.2 h
  filter_upwards [n z0,n z1,n z2,n z3] with x p q r s
  --> x : Space;  p : 0 < ‖x - z0‖;  q : 0 < ‖x - z1‖;  r : 0 < ‖x - z2‖;  s : 0 < ‖x - z3‖
  obtain ⟨a1,a2,a3,a4,a5,a6⟩:=geo x
  --> a1 : 4.96 ≤ ‖x - z0‖ + ‖x - z1‖;  a2 : 3.06 ≤ ‖x - z0‖ + ‖x - z2‖;  a3 : 3.06 ≤ ‖x - z0‖ + ‖x - z3‖
  --> a4 : 7 ≤ ‖x - z1‖ + ‖x - z2‖;  a5 : 7 ≤ ‖x - z1‖ + ‖x - z3‖;  a6 : 4 ≤ ‖x - z2‖ + ‖x - z3‖
  have P:=pt p q r s a1 a2 a3 a4 a5 a6
  --> P : 0 ≤ U ‖x - z0‖ + V 2.9 3 ‖x - z1‖ + V 1 1 ‖x - z2‖ + V 1 1 ‖x - z3‖
  have Q:=gg p.le p.le (add_pos p p)
  --> Q : g ‖x - z0‖ * g ‖x - z0‖ + g2 ‖x - z0‖ * g2 ‖x - z0‖ ≤ 1 / (‖x - z0‖ + ‖x - z0‖)
  simp only [U,V,ve,ga,gb] at P ⊢
  --> P : 0 ≤ W 2 pp pd ‖x - z0‖ / ‖x - z0‖ - 53 / 4 / ‖x - z0‖ + 697 / 20 * g ‖x - z0‖ + 1537 / 100 + (W 2.9 (fun x => 3 / 2.9 ^ 2) (fun x => 0) ‖x - z1‖ / ‖x - z1‖ - 3 / ‖x - z1‖) + (W 1 (fun x => 1 / 1 ^ 2) (fun x => 0) ‖x - z2‖ / ‖x - z2‖ - 1 / ‖x - z2‖) + (W 1 (fun x => 1 / 1 ^ 2) (fun x => 0) ‖x - z3‖ / ‖x - z3‖ - 1 / ‖x - z3‖)
  --> ⊢ (3 / ‖x - z1‖ + (13 / ‖x - z0‖ + (1 / ‖x - z2‖ + (1 / ‖x - z3‖ + 0)))) * a i x ^ 2 + 1 / 2 * ((a i x * g ‖x - z0‖) ^ 2 + (a i x * g2 ‖x - z0‖) ^ 2) ≤ … + 697 / 20 * (a i x ^ 2 * g ‖x - z0‖) + 1537 / 100 * (a i x * a i x)
  linear_combination a i x^2*P+(a i x^2/2)*Q)
 --> B : (∫ (x : Space), vn x * a i x ^ 2) + 1 / 2 * ((∫ (x : Space), (a i x * ga x) ^ 2) + ∫ (x : Space), (a i x * gb x) ^ 2) ≤ (t0 + t1 + t2 + t3 + 697 / 20 * ∫ (x : Space), a i x ^ 2 * ga x) + 1537 / 100 * if i = i then 1 else 0
 have:gradientEnergy (a i)=∫ x,G (a i) x:=rfl
 rw [if_pos rfl] at B
 --> B : … ≤ … + 1537 / 100 * 1
 linarith
lemma low (p:AreOrbitals a) (q:AreOrbitals b):nuclearRepulsion nuclei-18*(1537/100)-(697/20)^2/2 ≤ hartreeFock nuclei a b := by
 have F {u} (c:CC u):HI (fun p:Space×Space=>u p.1*u p.2) ((∫ x,u x)^2):=⟨c.i.mul_prod c.i,by rw [sq];/-> u : Space → ℝ;  c : CC u  ⊢ ∫ (x : Space × Space), u x.1 * u x.2 = (∫ (x : Space), u x) * ∫ (x : Space), u x -/ exact integral_prod_mul u u⟩
 have Q {u} (c:CC u):=(c.dd.sub (F (c.m ca))).sub (F (c.m cb))
 --> Q : ∀ {u : Space → ℝ}, CC u → HI (fun x => u x.1 * u x.2 / ‖x.1 - x.2‖ - u x.1 * ga x.1 * (u x.2 * ga x.2) - u x.1 * gb x.1 * (u x.2 * gb x.2)) (2 * selfRepulsion u - (∫ (x : Space), u x * ga x) ^ 2 - (∫ (x : Space), u x * gb x) ^ 2)
 have X {a:Fin 9→Space→ℝ} (p:AreOrbitals a):=hs fun i=>hs fun j=>Q ((oc p i).m (oc p j).c)
 --> X : ∀ {a : Fin 9 → Space → ℝ}, AreOrbitals a → HI (fun x => ∑ i, ∑ i_1, (a i x.1 * a i_1 x.1 * (a i x.2 * a i_1 x.2) / ‖x.1 - x.2‖ - a i x.1 * a i_1 x.1 * ga x.1 * (a i x.2 * a i_1 x.2 * ga x.2) - a i x.1 * a i_1 x.1 * gb x.1 * (a i x.2 * a i_1 x.2 * gb x.2))) (∑ i, ∑ i_1, ((2 * selfRepulsion fun x => a i x * a i_1 x) - (∫ (x : Space), a i x * a i_1 x * ga x) ^ 2 - (∫ (x : Space), a i x * a i_1 x * gb x) ^ 2))
 have c:=(cs fun i=>(oc p i).q).a (cs fun i=>(oc q i).q)
 --> c : CC fun x => ∑ i, a i x ^ 2 + ∑ i, b i x ^ 2
 have A:=((X p).add (X q)).ae (Q c) (by
  have n:∀ᵐ p:Space×Space,p.2≠p.1:=(Measure.ae_prod_iff_ae_ae (measurableSet_eq_fun measurable_snd measurable_fst).compl).2 (.of_forall fun x=>volume.ae_ne x)
  filter_upwards [n] with ⟨x,y⟩ h
  --> x y : Space;  h : (x, y).2 ≠ (x, y).1  ⊢ (long)
  have d:0<‖x-y‖:=norm_sub_pos_iff.2 h.symm
  have t:‖x-y‖ ≤ ‖x-z0‖+‖y-z0‖:=by simpa only [dist_eq_norm] using dist_triangle_right x y z0
  have k:0 ≤ 1/‖x-y‖-(ga x*ga y+gb x*gb y):=sub_nonneg.2 ((gg (norm_nonneg _) (norm_nonneg _) (d.trans_le t)).trans (one_div_le_one_div_of_le d t))
  have C (a:Fin 9→Space→ℝ):∑i,∑j,(a i x*a j x*(a i y*a j y)/‖x-y‖-a i x*a j x*ga x*(a i y*a j y*ga y)-a i x*a j x*gb x*(a i y*a j y*gb y)) ≤ (∑i,a i x^2)*(∑i,a i y^2)*(1/‖x-y‖-(ga x*ga y+gb x*gb y)):=by
   refine le_trans ?_ (mul_le_mul_of_nonneg_right (Finset.sum_mul_sq_le_sq_mul_sq _ _ _) k)
   --> ⊢ … ≤ (∑ i, a i x * a i y) ^ 2 * …
   rw [sq,Finset.sum_mul_sum];simp only [Finset.sum_mul]
   --> ⊢ … ≤ ∑ x_1, ∑ i, a x_1 x * a x_1 y * (a i x * a i y) * …
   exact Finset.sum_le_sum fun i _=>Finset.sum_le_sum fun j _=>le_of_eq (by ring)
  have E:=mul_nonneg k (show 0 ≤ (∑i,a i x^2)*(∑i,b i y^2)+(∑i,b i x^2)*(∑i,a i y^2) by positivity)
  --> E : 0 ≤ (1 / ‖x - y‖ - (ga x * ga y + gb x * gb y)) * ((∑ i, a i x ^ 2) * ∑ i, b i y ^ 2 + (∑ i, b i x ^ 2) * ∑ i, a i y ^ 2)
  --> ⊢ (long)
  linear_combination C a+C b+E)
 have Y {a:Fin 9→Space→ℝ} (p:AreOrbitals a):=hs fun i=>((hi ((oc p i).q.m ca).i).m (697/20)).sub (hi (vi (oc p i).q))
 --> Y : ∀ {a : Fin 9 → Space → ℝ}, AreOrbitals a → HI (fun x => ∑ i, (697 / 20 * (a i x ^ 2 * ga x) - vn x * a i x ^ 2)) (∑ i, ((697 / 20 * ∫ (x : Space), a i x ^ 2 * ga x) - ∫ (x : Space), vn x * a i x ^ 2))
 have B:=((Y p).add (Y q)).le (((hi (c.m ca).i).m (697/20)).sub (hi (vi c))) (fun x=>by
  --> x : Space
  --> ⊢ ∑ i, (697 / 20 * (a i x ^ 2 * ga x) - vn x * a i x ^ 2) + ∑ i, (697 / 20 * (b i x ^ 2 * ga x) - vn x * b i x ^ 2) ≤ 697 / 20 * ((∑ i, a i x ^ 2 + ∑ i, b i x ^ 2) * ga x) - vn x * (∑ i, a i x ^ 2 + ∑ i, b i x ^ 2)
  simp only [Finset.sum_sub_distrib,←Finset.mul_sum,←Finset.sum_mul];/-> ⊢ 697 / 20 * ((∑ i, a i x ^ 2) * ga x) - vn x * ∑ i, a i x ^ 2 + (697 / 20 * ((∑ i, b i x ^ 2) * ga x) - vn x * ∑ i, b i x ^ 2) ≤ … -/ exact le_of_eq (by ring))
 --> B : ∑ i, ((697 / 20 * ∫ (x : Space), a i x ^ 2 * ga x) - ∫ (x : Space), vn x * a i x ^ 2) + ∑ i, ((697 / 20 * ∫ (x : Space), b i x ^ 2 * ga x) - ∫ (x : Space), vn x * b i x ^ 2) ≤ (697 / 20 * ∫ (x : Space), (∑ i, a i x ^ 2 + ∑ i, b i x ^ 2) * ga x) - ∫ (x : Space), vn x * (∑ i, a i x ^ 2 + ∑ i, b i x ^ 2)
 have S {f g:Fin 9→ℝ} (h:∀i,f i ≤ g i):∑i,f i ≤ ∑i,g i:=Finset.sum_le_sum fun i _=>h i
 have O:=add_le_add (S (one p)) (S (one q))
 simp only [Finset.sum_sub_distrib,Finset.sum_add_distrib,←Finset.mul_sum,vn,Finset.sum_const,Finset.card_fin,nsmul_eq_mul,Nat.cast_ofNat] at A B O
 --> B : ((697 / 20 * ∑ i, ∫ (x : Space), a i x ^ 2 * ga x) - ∑ x, ∫ (x_1 : Space), (List.map (fun n => n.1 / ‖x_1 - n.2‖) nuclei).sum * a x x_1 ^ 2) + ((697 / 20 * ∑ i, ∫ (x : Space), b i x ^ 2 * ga x) - ∑ x, ∫ (x_1 : Space), (List.map (fun n => n.1 / ‖x_1 - n.2‖) nuclei).sum * b x x_1 ^ 2) ≤ … - ∫ (x : Space), (List.map (fun n => n.1 / ‖x - n.2‖) nuclei).sum * (∑ i, a i x ^ 2 + ∑ i, b i x ^ 2)
 simp only [hartreeFock,oneSpin,electrostatic,Pi.mul_def]
 --> ⊢ … ≤ (∑ i, gradientEnergy (a i) - ∑ x, ∑ x_1, selfRepulsion fun i => a x i * a x_1 i) + (∑ i, gradientEnergy (b i) - ∑ x, ∑ x_1, selfRepulsion fun i => b x i * b x_1 i) + ((nuclearRepulsion nuclei + selfRepulsion fun r => ∑ i, a i r ^ 2 + ∑ i, b i r ^ 2) - ∫ (r : Space), (List.map (fun n => n.1 / ‖r - n.2‖) nuclei).sum * (∑ i, a i r ^ 2 + ∑ i, b i r ^ 2))
 linarith [S (bes p ca),sq_nonneg (∫ x,((∑i,a i x^2)+∑i,b i x^2)*gb x),S (bes p cb),S (bes q ca),S (bes q cb),sq_nonneg ((∫ x,((∑i,a i x^2)+∑i,b i x^2)*ga x)-697/20)]
end
lemma nr:17.1 ≤ nuclearRepulsion nuclei ∧ nuclearRepulsion nuclei ≤ 17.39 := by
 have t (a b:Space) (r:ℝ) (h:0<r ∧ r^2 ≤ ‖a-b‖^2 ∧ ‖a-b‖^2 ≤ (r+0.002)^2):(r+0.002)⁻¹ ≤ ‖a-b‖⁻¹ ∧ ‖a-b‖⁻¹ ≤ r⁻¹:=by
  have l:=le_of_sq_le_sq h.2.1 (norm_nonneg _)
  --> l : r ≤ ‖a - b‖
  exact ⟨inv_anti₀ (h.1.trans_le l) (le_of_sq_le_sq h.2.2 (by linarith [h.1])),inv_anti₀ h.1 l⟩
 obtain ⟨_,_⟩:=t z1 z0 4.969 (by rw [EuclideanSpace.real_norm_sq_eq];/-> ⊢ 0 < 4.969 ∧ 4.969 ^ 2 ≤ ∑ i, (z1 - z0).ofLp i ^ 2 ∧ ∑ i, (z1 - z0).ofLp i ^ 2 ≤ (4.969 + 2e-3) ^ 2 -/ norm_num [Fin.sum_univ_succ,z0,z1,z2,z3])
 --> left✝ : (4.969 + 2e-3)⁻¹ ≤ ‖z1 - z0‖⁻¹;  right✝ : ‖z1 - z0‖⁻¹ ≤ 4.969⁻¹
 obtain ⟨_,_⟩:=t z1 z2 7.21 (by rw [EuclideanSpace.real_norm_sq_eq];/-> ⊢ 0 < 7.21 ∧ 7.21 ^ 2 ≤ ∑ i, (z1 - z2).ofLp i ^ 2 ∧ ∑ i, (z1 - z2).ofLp i ^ 2 ≤ (7.21 + 2e-3) ^ 2 -/ norm_num [Fin.sum_univ_succ,z0,z1,z2,z3])
 --> left✝ : (7.21 + 2e-3)⁻¹ ≤ ‖z1 - z2‖⁻¹;  right✝ : ‖z1 - z2‖⁻¹ ≤ 7.21⁻¹
 obtain ⟨_,_⟩:=t z1 z3 7.21 (by rw [EuclideanSpace.real_norm_sq_eq];/-> ⊢ 0 < 7.21 ∧ 7.21 ^ 2 ≤ ∑ i, (z1 - z3).ofLp i ^ 2 ∧ ∑ i, (z1 - z3).ofLp i ^ 2 ≤ (7.21 + 2e-3) ^ 2 -/ norm_num [Fin.sum_univ_succ,z0,z1,z2,z3])
 --> left✝ : (7.21 + 2e-3)⁻¹ ≤ ‖z1 - z3‖⁻¹;  right✝ : ‖z1 - z3‖⁻¹ ≤ 7.21⁻¹
 obtain ⟨_,_⟩:=t z0 z2 3.061 (by rw [EuclideanSpace.real_norm_sq_eq];/-> ⊢ 0 < 3.061 ∧ 3.061 ^ 2 ≤ ∑ i, (z0 - z2).ofLp i ^ 2 ∧ ∑ i, (z0 - z2).ofLp i ^ 2 ≤ (3.061 + 2e-3) ^ 2 -/ norm_num [Fin.sum_univ_succ,z0,z1,z2,z3])
 --> left✝ : (3.061 + 2e-3)⁻¹ ≤ ‖z0 - z2‖⁻¹;  right✝ : ‖z0 - z2‖⁻¹ ≤ 3.061⁻¹
 obtain ⟨_,_⟩:=t z0 z3 3.061 (by rw [EuclideanSpace.real_norm_sq_eq];/-> ⊢ 0 < 3.061 ∧ 3.061 ^ 2 ≤ ∑ i, (z0 - z3).ofLp i ^ 2 ∧ ∑ i, (z0 - z3).ofLp i ^ 2 ≤ (3.061 + 2e-3) ^ 2 -/ norm_num [Fin.sum_univ_succ,z0,z1,z2,z3])
 --> left✝ : (3.061 + 2e-3)⁻¹ ≤ ‖z0 - z3‖⁻¹;  right✝ : ‖z0 - z3‖⁻¹ ≤ 3.061⁻¹
 obtain ⟨_,_⟩:=t z2 z3 4.948 (by rw [EuclideanSpace.real_norm_sq_eq];/-> ⊢ 0 < 4.948 ∧ 4.948 ^ 2 ≤ ∑ i, (z2 - z3).ofLp i ^ 2 ∧ ∑ i, (z2 - z3).ofLp i ^ 2 ≤ (4.948 + 2e-3) ^ 2 -/ norm_num [Fin.sum_univ_succ,z0,z1,z2,z3])
 --> left✝ : (4.948 + 2e-3)⁻¹ ≤ ‖z2 - z3‖⁻¹;  right✝ : ‖z2 - z3‖⁻¹ ≤ 4.948⁻¹
 simp only [nuclearRepulsion,nuclei,List.map,List.sum_cons,List.sum_nil,div_eq_mul_inv,z0,z1,z2,z3] at *
 --> left✝⁵ : (4.969 + 2e-3)⁻¹ ≤ ‖!₂[0, 0, 4.341] - !₂[0, 0, -0.628]‖⁻¹
 --> right✝⁵ : ‖!₂[0, 0, 4.341] - !₂[0, 0, -0.628]‖⁻¹ ≤ 4.969⁻¹
 --> left✝⁴ : (7.21 + 2e-3)⁻¹ ≤ ‖!₂[0, 0, 4.341] - !₂[0, 2.474, -2.432]‖⁻¹
 --> right✝⁴ : ‖!₂[0, 0, 4.341] - !₂[0, 2.474, -2.432]‖⁻¹ ≤ 7.21⁻¹
 --> left✝³ : (7.21 + 2e-3)⁻¹ ≤ ‖!₂[0, 0, 4.341] - !₂[0, -2.474, -2.432]‖⁻¹
 --> right✝³ : ‖!₂[0, 0, 4.341] - !₂[0, -2.474, -2.432]‖⁻¹ ≤ 7.21⁻¹
 --> left✝² : (3.061 + 2e-3)⁻¹ ≤ ‖!₂[0, 0, -0.628] - !₂[0, 2.474, -2.432]‖⁻¹
 --> right✝² : ‖!₂[0, 0, -0.628] - !₂[0, 2.474, -2.432]‖⁻¹ ≤ 3.061⁻¹
 --> left✝¹ : (3.061 + 2e-3)⁻¹ ≤ ‖!₂[0, 0, -0.628] - !₂[0, -2.474, -2.432]‖⁻¹
 --> right✝¹ : ‖!₂[0, 0, -0.628] - !₂[0, -2.474, -2.432]‖⁻¹ ≤ 3.061⁻¹
 --> left✝ : (4.948 + 2e-3)⁻¹ ≤ ‖!₂[0, 2.474, -2.432] - !₂[0, -2.474, -2.432]‖⁻¹
 --> right✝ : ‖!₂[0, 2.474, -2.432] - !₂[0, -2.474, -2.432]‖⁻¹ ≤ 4.948⁻¹  ⊢ (long)
 constructor <;> linarith
lemma ex:∃a:Fin 9→Space→ℝ,AreOrbitals a := by
 let z (i:Fin 9):Space:=EuclideanSpace.single 0 (i.val:ℝ)
 let b (i):ContDiffBump (z i):=⟨1/4,1/2,by norm_num,by norm_num⟩
 have p (i):0<∫ x,b i x^2:=by
  have c:=(CC.mk (b i).continuous (b i).hasCompactSupport).q
  --> c : CC fun x => ↑(b i) x ^ 2
  exact c.c.integral_pos_of_hasCompactSupport_nonneg_nonzero (x:=z i) c.s (fun x=>sq_nonneg _) (pow_ne_zero _ ((b i).pos_of_mem_ball (mem_ball_self (b i).rOut_pos)).ne')
 refine ⟨fun i x=>b i x*(√(∫ x,b i x^2))⁻¹,fun i=>⟨(b i).contDiff.mul contDiff_const,(b i).hasCompactSupport.mul_right⟩,fun i j=>?_⟩
 --> i j : Fin 9
 --> ⊢ ∫ (r : Space), (fun i x => ↑(b i) x * (√(∫ (x : Space), ↑(b i) x ^ 2))⁻¹) i r * (fun i x => ↑(b i) x * (√(∫ (x : Space), ↑(b i) x ^ 2))⁻¹) j r = if i = j then 1 else 0
 split_ifs with h
 --> h : i = j
 --> ⊢ ∫ (r : Space), (fun i x => ↑(b i) x * (√(∫ (x : Space), ↑(b i) x ^ 2))⁻¹) i r * (fun i x => ↑(b i) x * (√(∫ (x : Space), ↑(b i) x ^ 2))⁻¹) j r = 1
 · subst h;simp only [←sq,mul_pow,inv_pow,integral_mul_const,Real.sq_sqrt (p i).le];/-> ⊢ (∫ (a : Space), ↑(b i) a ^ 2) * (∫ (x : Space), ↑(b i) x ^ 2)⁻¹ = 1 -/ exact mul_inv_cancel₀ (p i).ne'
 --> h : ¬i = j
 --> ⊢ ∫ (r : Space), (fun i x => ↑(b i) x * (√(∫ (x : Space), ↑(b i) x ^ 2))⁻¹) i r * (fun i x => ↑(b i) x * (√(∫ (x : Space), ↑(b i) x ^ 2))⁻¹) j r = 0
 refine integral_eq_zero_of_ae (.of_forall fun x=>?_)
 --> x : Space  ⊢ (fun r => …) x = 0 x
 have:1 ≤ dist (z i) (z j):=by simpa [z] using Nat.pairwise_one_le_dist (Fin.val_ne_of_ne h)
 rcases le_total (1/2) (dist x (z i)) with k|k
 --> k : 1 / 2 ≤ dist x (z i)
 · simp [(b i).zero_of_le_dist k]
 --> k : dist x (z i) ≤ 1 / 2
 · simp [(b j).zero_of_le_dist (show 1/2 ≤ dist x (z j) by linarith [dist_triangle_left (z i) (z j) x])]
lemma sca {t:ℝ} (p:0<t) (k:ℝ) {u v:Space→ℝ} (h:∀x,u x=k*t^3*v (t•x)):∫ x,u x=k*∫ x,v x := by
 simp only [h,integral_const_mul]
 --> ⊢ k * t ^ 3 * ∫ (a : Space), v (t • a) = k * ∫ (x : Space), v x
 rw [Measure.integral_comp_smul_of_nonneg volume v t (hR:=p.le)]
 --> ⊢ k * t ^ 3 * (t ^ Module.finrank ℝ Space)⁻¹ • ∫ (x : Space), v x = k * ∫ (x : Space), v x
 simp;/-> ⊢ k * t ^ 3 * ((t ^ 3)⁻¹ * ∫ (x : Space), v x) = k * ∫ (x : Space), v x -/ field_simp
lemma up:∃a:Fin 9→Space→ℝ,AreOrbitals a ∧ hartreeFock nuclei a a<17.4 := by
 obtain ⟨a,h⟩:=ex
 --> a : Fin 9 → Space → ℝ;  h : AreOrbitals a
 let r (x):=(∑i,a i x^2)+∑i,a i x^2
 have:∀ᶠ t:ℝ in 𝓝 0,2*t^2*(∑i,gradientEnergy (a i))+t*selfRepulsion r-2*t*(∑i,∑j,selfRepulsion (a i*a j))<0.01:=ContinuousAt.eventually_lt (by fun_prop) (by fun_prop) (by norm_num)
 obtain ⟨t,p,l⟩:=this.exists_gt
 --> t : ℝ;  p : 0 < t
 --> l : 2 * t ^ 2 * ∑ i, gradientEnergy (a i) + t * selfRepulsion r - 2 * t * ∑ i, ∑ j, selfRepulsion (a i * a j) < 1e-2
 obtain ⟨c,e⟩:∃c:ℝ,c^2=t^3:=⟨_,Real.sq_sqrt (by positivity)⟩
 let b (i) (x:Space):=c*a i (t•x)
 refine ⟨b,⟨fun i=>⟨contDiff_const.mul ((h.1 i).1.comp (contDiff_const_smul t)),((h.1 i).2.comp_smul p.ne').mul_left⟩,fun i j=>?_⟩,?_⟩
 --> i j : Fin 9  ⊢ ∫ (r : Space), b i r * b j r = if i = j then 1 else 0
 · rw [←h.2 i j];/-> ⊢ ∫ (r : Space), b i r * b j r = ∫ (r : Space), a i r * a j r -/ exact (sca p 1 fun x=>by simp only [b,←e];ring).trans (one_mul _)
 --> ⊢ hartreeFock nuclei b b < 17.4
 have K (i):gradientEnergy (b i)=t^2*gradientEnergy (a i):=by
  refine sca p _ fun x=>?_
  --> x : Space
  --> ⊢ ∑ k, (fderiv ℝ (b i) x) (EuclideanSpace.single k 1) ^ 2 / 2 = t ^ 2 * t ^ 3 * ∑ k, (fderiv ℝ (a i) (t • x)) (EuclideanSpace.single k 1) ^ 2 / 2
  have d:HasFDerivAt (b i) _ x:=(((h.1 i).1.differentiable (by simp) (t•x)).hasFDerivAt.comp x ((hasFDerivAt_id x).const_smul t)).const_mul c
  --> d : HasFDerivAt (b i) (c • fderiv ℝ (a i) (t • x) ∘SL (t • ContinuousLinearMap.id ℝ Space)) x
  rw [d.fderiv,←e];simp [Fin.sum_univ_three];ring
 have R (x):(∑i,b i x^2)+∑i,b i x^2=t^3*r (t•x):=by simp only [b,r,mul_pow,e,←Finset.mul_sum,mul_add]
 have J:selfRepulsion (fun x=>(∑i,b i x^2)+∑i,b i x^2)=t*selfRepulsion r:=by
  simp only [R,selfRepulsion];rw [←mul_div_assoc];congr 1
  --> ⊢ ∫ (r_1 : Space) (r' : Space), t ^ 3 * r (t • r_1) * (t ^ 3 * r (t • r')) / ‖r_1 - r'‖ = t * ∫ (r_1 : Space) (r' : Space), r r_1 * r r' / ‖r_1 - r'‖
  refine sca p _ fun x=>sca p _ fun y=>?_
  --> x y : Space
  --> ⊢ t ^ 3 * r (t • x) * (t ^ 3 * r (t • y)) / ‖x - y‖ = t * t ^ 3 * t ^ 3 * (r (t • x) * r (t • y) / ‖t • x - t • y‖)
  rw [←smul_sub,norm_smul,Real.norm_of_nonneg p.le];/-> ⊢ … = t * t ^ 3 * t ^ 3 * (r (t • x) * r (t • y) / (t * ‖x - y‖)) -/ field_simp
 have N:0 ≤ ∫ x,vn x*((∑i,b i x^2)+∑i,b i x^2):=integral_nonneg fun x=>by simp only [ve,Pi.zero_apply];/-> x : Space  ⊢ 0 ≤ (3 / ‖x - z1‖ + (13 / ‖x - z0‖ + (1 / ‖x - z2‖ + (1 / ‖x - z3‖ + 0)))) * (∑ i, b i x ^ 2 + ∑ i, b i x ^ 2) -/ positivity
 have X (i j):selfRepulsion (b i*b j)=t*selfRepulsion (a i*a j):=by
  unfold selfRepulsion;rw [←mul_div_assoc];congr 1
  --> ⊢ ∫ (r : Space) (r' : Space), (b i * b j) r * (b i * b j) r' / ‖r - r'‖ = t * ∫ (r : Space) (r' : Space), (a i * a j) r * (a i * a j) r' / ‖r - r'‖
  refine sca p _ fun x=>sca p _ fun y=>?_
  --> x y : Space
  --> ⊢ (b i * b j) x * (b i * b j) y / ‖x - y‖ = t * t ^ 3 * t ^ 3 * ((a i * a j) (t • x) * (a i * a j) (t • y) / ‖t • x - t • y‖)
  rw [←smul_sub,norm_smul,Real.norm_of_nonneg p.le,←e];simp only [Pi.mul_apply,b];/-> ⊢ c * a i (t • x) * (c * a j (t • x)) * (c * a i (t • y) * (c * a j (t • y))) / ‖x - y‖ = t * c ^ 2 * c ^ 2 * (a i (t • x) * a j (t • x) * (a i (t • y) * a j (t • y)) / (t * ‖x - y‖)) -/ field_simp
 simp only [hartreeFock,oneSpin,electrostatic,K,J,X,←Finset.mul_sum]
 --> ⊢ t ^ 2 * ∑ i, gradientEnergy (a i) - t * ∑ i, ∑ i_1, selfRepulsion (a i * a i_1) + (t ^ 2 * ∑ i, gradientEnergy (a i) - t * ∑ i, ∑ i_1, selfRepulsion (a i * a i_1)) + (nuclearRepulsion nuclei + t * selfRepulsion r - ∫ (r : Space), (List.map (fun n => n.1 / ‖r - n.2‖) nuclei).sum * (∑ i, b i r ^ 2 + ∑ i, b i r ^ 2)) < 17.4
 unfold vn at N
 --> N : 0 ≤ ∫ (x : Space), (List.map (fun n => n.1 / ‖x - n.2‖) nuclei).sum * (∑ i, b i x ^ 2 + ∑ i, b i x ^ 2)
 have:=nr.2
 --> this : nuclearRepulsion nuclei ≤ 17.39
 linarith
theorem main : Facts → Claim (-866.83) ∧ ¬Claim (17.4) := by
 intro _
 --> a✝ : Facts
 obtain ⟨a,h,l⟩:=up
 --> a : Fin 9 → Space → ℝ;  h : AreOrbitals a;  l : hartreeFock nuclei a a < 17.4
 have B:(-866.83:ℝ)∈lowerBounds {E | ∃ (α β:Fin 9→Space→ℝ),AreOrbitals α ∧ AreOrbitals β ∧ E=hartreeFock nuclei α β}:=by
  rintro _ ⟨a,b,p,q,rfl⟩;/-> h : AreOrbitals a✝;  l : hartreeFock nuclei a✝ a✝ < 17.4;  b : Fin 9 → Space → ℝ;  p : AreOrbitals a;  q : AreOrbitals b  ⊢ -866.83 ≤ hartreeFock nuclei a b -/ linarith [low p q,nr.1]
 exact ⟨le_csInf ⟨_,a,a,h,h,rfl⟩ B,not_le.2 ((csInf_le ⟨_,B⟩ ⟨a,a,h,h,rfl⟩).trans_lt l)⟩
end
```
